# Isotope shift of Ga²⁴⁺: bounds proved in Lean

## Problem

I want rigorous lower and upper bounds on the mass shift of the ground-state energy of the gallium ion Ga²⁴⁺, in hartree: the energy of seven electrons with the gallium-69 nucleus, less that with the gallium-71 nucleus. A nucleus of finite mass moves. The Hamiltonian is the nonrelativistic Coulomb one for point charges, with no other interaction. The Lean file below gives the masses, in electron masses. Any total spin is allowed: the file shares identical particles evenly among their spin projections, which loses no energy level.

## Result

The exact value is between 0 and 0.0024535206082.

## The claim in Lean 4

```lean
import Mathlib

open MeasureTheory

abbrev Space := EuclideanSpace ℝ (Fin 3)

/-- `N` quantum particles: their masses, their potential energy, and a condition on their wave function. -/
structure Particles (N : ℕ) where
  mass : Fin N → ℝ
  potential : (Fin N → Space) → ℝ
  Allowed : ((Fin N → Space) → ℝ) → Prop

def Particles.IsState {N : ℕ} (S : Particles N) (ψ : (Fin N → Space) → ℝ) : Prop :=
  ContDiff ℝ (⊤ : ℕ∞) ψ ∧ HasCompactSupport ψ ∧ S.Allowed ψ ∧ ∫ x, ψ x ^ 2 = 1

noncomputable def kinetic {N : ℕ} (mass : Fin N → ℝ) (ψ : (Fin N → Space) → ℝ)
    (x : Fin N → Space) : ℝ :=
  ∑ i, ∑ k, fderiv ℝ ψ x (Pi.single i (EuclideanSpace.single k 1)) ^ 2 / (2 * mass i)

noncomputable def Particles.energy {N : ℕ} (S : Particles N) (ψ : (Fin N → Space) → ℝ) : ℝ :=
  ∫ x, (kinetic S.mass ψ x + S.potential x * ψ x ^ 2)

noncomputable def Particles.groundEnergy {N : ℕ} (S : Particles N) : ℝ :=
  sInf (S.energy '' {ψ | S.IsState ψ})

/-- The Pauli principle for electrons, of which the first `up` have spin up and the rest spin down. -/
def Pauli {N : ℕ} (up : ℕ) (ψ : (Fin N → Space) → ℝ) : Prop :=
  ∀ i j : Fin N, i ≠ j → (i.val < up ↔ j.val < up) → ∀ x, ψ (x ∘ Equiv.swap i j) = -ψ x

/-- The Coulomb energy of electrons at `x`, among nuclei given as (charge, position). -/
noncomputable def coulomb {N : ℕ} (nuclei : List (ℝ × Space)) (x : Fin N → Space) : ℝ :=
  ∑ i, ((∑ j ∈ Finset.Iio i, 1 / ‖x i - x j‖) - (nuclei.map fun n => n.1 / ‖x i - n.2‖).sum)

/-- The Coulomb repulsion of the nuclei, with each pair counted once. -/
noncomputable def nuclearRepulsion : List (ℝ × Space) → ℝ
  | [] => 0
  | n :: rest => (rest.map fun m => n.1 * m.1 / ‖n.2 - m.2‖).sum + nuclearRepulsion rest

/-- `N` electrons, `up` of them with spin up, among fixed nuclei. -/
noncomputable def molecule (N up : ℕ) (nuclei : List (ℝ × Space)) : Particles N where
  mass _ := 1
  potential x := coulomb nuclei x + nuclearRepulsion nuclei
  Allowed := Pauli up

/-- The same particles, with a further condition on their wave function. -/
def Particles.restrict {N : ℕ} (S : Particles N) (P : ((Fin N → Space) → ℝ) → Prop) : Particles N :=
  { S with Allowed := fun ψ => S.Allowed ψ ∧ P ψ }

/-- The same particles, with `V` added to their potential energy. -/
def Particles.perturb {N : ℕ} (S : Particles N) (V : (Fin N → Space) → ℝ) : Particles N :=
  { S with potential := fun x => S.potential x + V x }

/-- The energy levels, by the min-max principle. They are counted from 0, with multiplicity. -/
noncomputable def Particles.level {N : ℕ} (S : Particles N) (k : ℕ) : ℝ :=
  sInf {E | ∃ ψ : Fin (k + 1) → (Fin N → Space) → ℝ, ∀ c : Fin (k + 1) → ℝ, ∑ a, c a ^ 2 = 1 →
    S.IsState (∑ a, c a • ψ a) ∧ S.energy (∑ a, c a • ψ a) ≤ E}

noncomputable def mean {N : ℕ} (f ψ : (Fin N → Space) → ℝ) : ℝ :=
  ∫ x, f x * ψ x ^ 2

/-- The value of `A` in the ground state, or its least value if there are several: the lower limit of
`A ψ` as the energy of `ψ` tends to the lowest. -/
noncomputable def Particles.groundValue {N : ℕ} (S : Particles N) (A : ((Fin N → Space) → ℝ) → ℝ) : ℝ :=
  sSup {a | ∃ ε > 0, ∀ ψ, S.IsState ψ → S.energy ψ ≤ S.groundEnergy + ε → a ≤ A ψ}

/-- Moving point charges, among any fixed nuclei. Particles with the same label are identical and have
the same spin projection. They are bosons if that label is in `bosons`, and otherwise fermions. -/
noncomputable def moving (N : ℕ) (mass charge : Fin N → ℝ) (label : Fin N → ℕ) (bosons : List ℕ)
    (fixed : List (ℝ × Space)) : Particles N where
  mass := mass
  potential x := (∑ i, ((∑ j ∈ Finset.Iio i, charge i * charge j / ‖x i - x j‖) +
    (fixed.map fun n => charge i * n.1 / ‖x i - n.2‖).sum)) + nuclearRepulsion fixed
  Allowed ψ := ∀ i j, i ≠ j → label i = label j →
    ∀ x, ψ (x ∘ Equiv.swap i j) = if label i ∈ bosons then ψ x else -ψ x

noncomputable def lighter : Particles 8 :=
  moving 8
    (mass := ![1, 1, 1, 1, 1, 1, 1, 125612.7])
    (charge := ![-1, -1, -1, -1, -1, -1, -1, 31])
    (label := ![0, 0, 0, 0, 1, 1, 1, 2])
    (bosons := []) (fixed := [])

noncomputable def heavier : Particles 8 :=
  moving 8
    (mass := ![1, 1, 1, 1, 1, 1, 1, 129256.9])
    (charge := ![-1, -1, -1, -1, -1, -1, -1, 31])
    (label := ![0, 0, 0, 0, 1, 1, 1, 2])
    (bosons := []) (fixed := [])

noncomputable def quantity : ℝ :=
  lighter.groundEnergy - heavier.groundEnergy

def Claim (bound : ℝ) : Prop :=
  bound ≤ quantity
```

No numerical facts are assumed, so `Facts` below is just `True`.

## Proof

Comments that start with `-->` or `/->` are Lean's own output: what is new in the first goal and its hypotheses before the next tactic, apart from very long entries. In them, … is a subterm that hasn't changed since that goal or hypothesis was last shown.

```lean
-- Left out here: 1117 repetitive declarations (Config, unit, unitOf, …, add_spins).
section
open QM
noncomputable section
def SS (M:ℝ) := moving 8 ![1,1,1,1,1,1,1,M] ![-1,-1,-1,-1,-1,-1,-1,31] ![0,0,0,0,1,1,1,2] [] []
lemma reg {M:ℝ} (h:0<M) : Regular (SS M) := by
  refine Mild.regular ?_ ?_ (sector_labels _ _)
  --> ⊢ Mild (SS M).potential
  · simp only [SS,moving,List.map_nil,List.sum_nil]; /-> ⊢ Mild fun x => ∑ x_1, (∑ j < x_1, ![-1, -1, -1, -1, -1, -1, -1, 31] x_1 * ![-1, -1, -1, -1, -1, -1, -1, 31] j / ‖x x_1 - x j‖ + 0) + nuclearRepulsion [] -/ fun_prop
  --> ⊢ ∀ (i : Fin 8), 0 < (SS M).mass i
  · intro i; /-> i : Fin 8 -/ fin_cases i <;> simp [SS,moving,h]
lemma rl : Regular lighter := reg (by norm_num)
lemma rh : Regular heavier := reg (by norm_num)
lemma ie {S:Particles 8} (h:Regular S) {u} (hu:Test u) : Integrable fun x => kinetic S.mass u x+S.potential x*u x^2 := by
  have := h.weight
  unfold kinetic
  change Integrable fun x => (∑ i,∑ k,pd (unitOf i k) u x^2/(2*S.mass i))+S.potential x*u x^2
  fun_prop
lemma fill (c:Space) {u:Config 7→ℝ} (hu:Test u) (p:Pauli 4 u) :
    ∫ x, -1561.625*u x^2 ≤ ∫ x,∑ i,(gradSqOf i u x/2+ -31/‖x i-c‖*u x^2) := by
  have z : (0:ℝ)<31 := by norm_num
  have H := fun s => filling_squares (t:=hydrogenShells 1) (v:=fun x => -31/‖x-c‖) (e:=bohrLevel 31 1)
    (w:=fun q=>bohrLevel 31 1-bohrLevel 31 (q.2.2+q.1)) (f:=fun q x=>hydrogenState 31 q (x-c)) s (by norm_num) p hu (by fun_prop)
    (by intro q h; have := trial_hydrogenState z h; /-> s : ℕ;  q : ℕ × ℤ × ℕ;  h : q ∈ hydrogenShells 1;  this : Trial (hydrogenState 31 q)  ⊢ Rapid fun x => hydrogenState 31 q (x - c) -/ fun_prop)
  have e : hydrogenShells 1={(0,0,0)} := by decide
  have n : ∫ x,hydrogenState 31 (0,0,0) (x-c)^2=1 := by
    rw [integral_sub_right_eq_self (fun x=>hydrogenState 31 (0,0,0) x^2)]
    --> ⊢ ∫ (x : Space), hydrogenState 31 (0, 0, 0) x ^ 2 ∂volume = 1
    have m : (0,0,0)∈hydrogenShells 1 := by simp [e]
    simpa [sq] using hydrogenState_orthonormal z m m
  have G := fun s => H s (by simp only [e,Finset.mem_singleton,forall_eq]; norm_num [bohrLevel]) (fun f h=>by linarith [hydrogen_shells z c 1 h])
  --> G : ∀ (s : ℕ), (↑(spinCount 7 4 s) * bohrLevel 31 1 - ∑ a ∈ hydrogenShells 1, (bohrLevel 31 1 - bohrLevel 31 (a.2.2 + a.1)) * ∫ (y : Space), hydrogenState 31 a (y - c) ^ 2) * ∫ (x : Config 7), u x ^ 2 ≤ ∑ i with spin 4 i = s, ((∫ (x : Config 7), gradSqOf i u x) / 2 + ∫ (x : Config 7), -31 / ‖x i - c‖ * u x ^ 2)
  have K := add_spins (G 0) (G 1)
  simp only [e,Finset.sum_singleton,n] at K
  --> K : ((↑(spinCount 7 4 0) * bohrLevel 31 1 - (bohrLevel 31 1 - bohrLevel 31 (0 + 0)) * 1) * ∫ (x : Config 7), u x ^ 2) + (↑(spinCount 7 4 1) * bohrLevel 31 1 - (bohrLevel 31 1 - bohrLevel 31 (0 + 0)) * 1) * ∫ (x : Config 7), u x ^ 2 ≤ ∑ i, ((∫ (x : Config 7), gradSqOf i u x) / 2 + ∫ (x : Config 7), -31 / ‖x i - c‖ * u x ^ 2)
  rw [integral_const_mul,integral_finset_sum _ (by intros; /-> i✝ : Fin 7;  a✝ : i✝ ∈ Finset.univ  ⊢ Integrable (fun x => gradSqOf i✝ u x / 2 + -31 / ‖x i✝ - c‖ * u x ^ 2) volume -/ fun_prop)]
  --> ⊢ -1561.625 * ∫ (a : Config 7), u a ^ 2 ≤ ∑ i, ∫ (a : Config 7), gradSqOf i u a / 2 + -31 / ‖a i - c‖ * u a ^ 2
  refine le_trans (le_of_eq ?_) (K.trans (le_of_eq ?_))
  --> ⊢ … = ((↑(spinCount 7 4 0) * bohrLevel 31 1 - (bohrLevel 31 1 - bohrLevel 31 (0 + 0)) * 1) * ∫ (x : Config 7), u x ^ 2) + (↑(spinCount 7 4 1) * bohrLevel 31 1 - (bohrLevel 31 1 - bohrLevel 31 (0 + 0)) * 1) * ∫ (x : Config 7), u x ^ 2
  · norm_num [bohrLevel,spinCount]; /-> ⊢ -(12493 / 8 * ∫ (a : Config 7), u a ^ 2) = -(6727 / 8 * ∫ (a : Config 7), u a ^ 2) + -(2883 / 4 * ∫ (a : Config 7), u a ^ 2) -/ ring
  --> ⊢ ∑ i, ((∫ (x : Config 7), gradSqOf i u x) / 2 + ∫ (x : Config 7), -31 / ‖x i - c‖ * u x ^ 2) = …
  · refine Finset.sum_congr rfl fun i _=>?_
    --> i : Fin 7;  x✝ : i ∈ Finset.univ
    --> ⊢ (∫ (x : Config 7), gradSqOf i u x) / 2 + ∫ (x : Config 7), -31 / ‖x i - c‖ * u x ^ 2 = ∫ (a : Config 7), gradSqOf i u a / 2 + -31 / ‖a i - c‖ * u a ^ 2
    rw [integral_add (by fun_prop) (by fun_prop),integral_div]
lemma gn (i:Fin 8) (u x) : 0≤gradSqOf i u x := by unfold gradSqOf; /-> ⊢ 0 ≤ ∑ k, pd (unitOf i k) u x ^ 2 -/ positivity
lemma pot (x:Config 8) : ∑ i:Fin 7, -31/‖x i.castSucc-x 7‖ ≤ lighter.potential x := by
  simp only [lighter,moving,← Finset.filter_gt_eq_Iio,Finset.sum_filter,Fin.sum_univ_eight,Fin.sum_univ_seven]
  simp [nuclearRepulsion,norm_sub_rev (x 7)]
  --> ⊢ 0 ≤ ‖x 1 - x 0‖⁻¹ + (‖x 2 - x 0‖⁻¹ + ‖x 2 - x 1‖⁻¹) + (‖x 3 - x 0‖⁻¹ + ‖x 3 - x 1‖⁻¹ + ‖x 3 - x 2‖⁻¹) + (‖x 4 - x 0‖⁻¹ + ‖x 4 - x 1‖⁻¹ + ‖x 4 - x 2‖⁻¹ + ‖x 4 - x 3‖⁻¹) + (‖x 5 - x 0‖⁻¹ + ‖x 5 - x 1‖⁻¹ + ‖x 5 - x 2‖⁻¹ + ‖x 5 - x 3‖⁻¹ + ‖x 5 - x 4‖⁻¹) + (‖x 6 - x 0‖⁻¹ + ‖x 6 - x 1‖⁻¹ + ‖x 6 - x 2‖⁻¹ + ‖x 6 - x 3‖⁻¹ + ‖x 6 - x 4‖⁻¹ + ‖x 6 - x 5‖⁻¹)
  positivity
lemma low : -1561.625≤lighter.groundEnergy := by
  refine rl.le_groundEnergy_iff.2 fun u hu p=>?_
  --> u : (Fin 8 → Space) → ℝ;  hu : Test u;  p : lighter.Allowed u
  --> ⊢ -1561.625 * ∫ (x : Fin 8 → Space), u x ^ 2 ≤ lighter.energy u
  let s := Slice.several _ (Fin.castSucc_injective 7)
  rw [←integral_const_mul]
  --> ⊢ ∫ (a : Fin 8 → Space), -1561.625 * u a ^ 2 ≤ lighter.energy u
  trans ∫ x,∑ i:Fin 7,(gradSqOf i.castSucc u x/2+ -31/‖x i.castSucc-x 7‖*u x^2)
  --> ⊢ … ≤ ∫ (x : Config (7 + 1)), ∑ i, (gradSqOf i.castSucc u x / 2 + -31 / ‖x i.castSucc - x 7‖ * u x ^ 2)
  · refine s.integral_le (by fun_prop) (by fun_prop) fun x=>?_
    --> x : Config (7 + 1)
    --> ⊢ ∫ (y : Config 7), -1561.625 * u (s.put x y) ^ 2 ≤ ∫ (y : Config 7), ∑ i, (gradSqOf i.castSucc u (s.put x y) / 2 + -31 / ‖s.put x y i.castSucc - s.put x y 7‖ * u (s.put x y) ^ 2)
    have a (y) (i:Fin 7) : s.put x y i.castSucc=y i := by simp [s,Slice.put,Slice.several,Slice.one,Pi.single_apply]
    have b (y) : s.put x y 7=x 7 := by simp [s,Slice.put,Slice.several,Slice.one,Fin.sum_univ_seven]
    have g (i y) : gradSqOf i (fun y=>u (s.put x y)) y=gradSqOf i.castSucc u (s.put x y) := by
      have d : HasFDerivAt (s.put x) s.embed y := (s.embed.hasFDerivAt.comp y ((hasFDerivAt_id y).sub_const (s.get x))).const_add x
      have e := ((hu.smooth.differentiable (by simp) _).hasFDerivAt.comp y d).fderiv
      --> e : fderiv ℝ (u ∘ s.put x) y = fderiv ℝ u (s.put x y) ∘SL s.embed
      refine Finset.sum_congr rfl fun k _=>?_
      --> k : Fin 3;  x✝ : k ∈ Finset.univ
      --> ⊢ pd (unitOf i k) (fun y => u (s.put x y)) y ^ 2 = pd (unitOf i.castSucc k) u (s.put x y) ^ 2
      unfold pd
      --> ⊢ (fderiv ℝ (fun y => u (s.put x y)) y) (unitOf i k) ^ 2 = (fderiv ℝ u (s.put x y)) (unitOf i.castSucc k) ^ 2
      erw [e,ContinuousLinearMap.comp_apply]
      --> ⊢ (fderiv ℝ u (s.put x y)) (s.embed (unitOf i k)) ^ 2 = (fderiv ℝ u (s.put x y)) (unitOf i.castSucc k) ^ 2
      congr 2
      --> ⊢ s.embed (unitOf i k) = unitOf i.castSucc k
      fin_cases i <;> simp [s,Slice.several,Slice.one,unitOf,Fin.sum_univ_seven]
    simp only [a,b,←g]
    --> ⊢ … ≤ ∫ (y : Config 7), ∑ x_1, (gradSqOf x_1 (fun y => u (s.put x y)) y / 2 + -31 / ‖y x_1 - x 7‖ * u (s.put x y) ^ 2)
    refine fill _ (s.test hu x) fun i j h k y=>?_
    --> i j : Fin 7;  h : i ≠ j;  k : ↑i < 4 ↔ ↑j < 4;  y : Fin 7 → Space
    --> ⊢ u (s.put x (y ∘ ⇑(Equiv.swap i j))) = -u (s.put x y)
    have q := p i.castSucc j.castSucc (by simpa using h) (by clear h; revert i j; decide) (s.put x y)
    --> q : u (s.put x y ∘ ⇑(Equiv.swap i.castSucc j.castSucc)) = if ![0, 0, 0, 0, 1, 1, 1, 2] i.castSucc ∈ [] then u (s.put x y) else -u (s.put x y)
    refine Eq.trans (congrArg u (funext fun l=>?_)) q
    --> l : Fin (7 + 1)
    --> ⊢ s.put x (y ∘ ⇑(Equiv.swap i j)) l = (s.put x y ∘ ⇑(Equiv.swap i.castSucc j.castSucc)) l
    refine Fin.lastCases ?_ (fun l=>?_) l
    --> ⊢ s.put x (y ∘ ⇑(Equiv.swap i j)) (Fin.last 7) = (s.put x y ∘ ⇑(Equiv.swap i.castSucc j.castSucc)) (Fin.last 7)
    · rw [Function.comp_apply,Equiv.swap_apply_of_ne_of_ne (Fin.castSucc_lt_last i).ne' (Fin.castSucc_lt_last j).ne']
      --> ⊢ s.put x (y ∘ ⇑(Equiv.swap i j)) (Fin.last 7) = s.put x y (Fin.last 7)
      exact (b _).trans (b _).symm
    --> l : Fin 7
    --> ⊢ s.put x (y ∘ ⇑(Equiv.swap i j)) l.castSucc = (s.put x y ∘ ⇑(Equiv.swap i.castSucc j.castSucc)) l.castSucc
    · simp only [Function.comp_apply,(Fin.castSucc_injective 7).swap_apply,a]
  --> ⊢ ∫ (x : Config (7 + 1)), ∑ i, (gradSqOf i.castSucc u x / 2 + -31 / ‖x i.castSucc - x 7‖ * u x ^ 2) ≤ lighter.energy u
  · refine integral_mono (by fun_prop) (ie rl hu) fun x=>?_
    --> x : Config (7 + 1)  ⊢ … ≤ kinetic lighter.mass u x + lighter.potential x * u x ^ 2
    simp only [Finset.sum_add_distrib,←Finset.sum_mul]
    --> ⊢ ∑ x_1, gradSqOf x_1.castSucc u x / 2 + (∑ i, -31 / ‖x i.castSucc - x 7‖) * u x ^ 2 ≤ …
    refine add_le_add ?_ (mul_le_mul_of_nonneg_right (pot x) (sq_nonneg _))
    --> ⊢ ∑ x_1, gradSqOf x_1.castSucc u x / 2 ≤ kinetic lighter.mass u x
    simp [kinetic_eq,lighter,moving,Fin.sum_univ_eight,Fin.sum_univ_seven]
    --> ⊢ 0 ≤ gradSqOf 7 u x / (2 * 125612.7)
    have := gn 7 u x
    --> this : 0 ≤ gradSqOf 7 u x
    positivity
def ee:ℝ := 1256127/1292569
def tt:ℝ := 1/(1+7*(1/125612.7-1/129256.9))
def LL : Config 8 ≃L[ℝ] Config 8 := LinearEquiv.toContinuousLinearEquiv
 { toFun := fun x i=>tt•(x i+(ee-1)•x 7)
   invFun := fun x i=>tt⁻¹•(x i+(ee⁻¹-1)•x 7)
   map_add' := by intro x y; funext i; simp only [Pi.add_apply]; /-> x y : Config 8;  i : Fin 8  ⊢ tt • (x i + y i + (ee - 1) • (x 7 + y 7)) = tt • (x i + (ee - 1) • x 7) + tt • (y i + (ee - 1) • y 7) -/ module
   map_smul' := by intro x y; funext i; simp only [Pi.smul_apply,RingHom.id_apply]; /-> x : ℝ;  y : Config 8;  i : Fin 8  ⊢ tt • (x • y i + (ee - 1) • x • y 7) = x • tt • (y i + (ee - 1) • y 7) -/ module
   left_inv := by intro x; funext i; simp only [tt,ee]; /-> x : Config 8;  i : Fin 8  ⊢ (1 / (1 + 7 * (1 / 125612.7 - 1 / 129256.9)))⁻¹ • ((1 / (1 + 7 * (1 / 125612.7 - 1 / 129256.9))) • (x i + (1256127 / 1292569 - 1) • x 7) + ((1256127 / 1292569)⁻¹ - 1) • (1 / (1 + 7 * (1 / 125612.7 - 1 / 129256.9))) • (x 7 + (1256127 / 1292569 - 1) • x 7)) = x i -/ module
   right_inv := by intro x; funext i; simp only [tt,ee]; module }
lemma la (x i) : LL x i=tt•(x i+(ee-1)•x 7) := rfl
lemma jac : ∃ c:ℝ,0<c ∧ ∀ f:Config 8→ℝ,∫ x,f (LL x)=c*∫ x,f x := by
  let m := (volume:Measure (Config 8)).map LL
  haveI : m.IsAddHaarMeasure := LL.isAddHaarMeasure_map _
  refine ⟨m.addHaarScalarFactor volume,by exact_mod_cast Measure.addHaarScalarFactor_pos_of_isAddHaarMeasure m volume,fun f=>?_⟩
  --> f : Config 8 → ℝ
  --> ⊢ ∫ (x : Config 8), f (LL x) = ↑(m.addHaarScalarFactor volume) * ∫ (x : Config 8), f x
  have e : ∫ x,f x ∂m=∫ x,f (LL x) := integral_map_equiv LL.toHomeomorph.toMeasurableEquiv f
  rw [←e]
  --> ⊢ ∫ (x : Config 8), f x ∂m = ↑(m.addHaarScalarFactor volume) * ∫ (x : Config 8), f x
  conv_lhs => rw [Measure.isAddLeftInvariant_eq_smul m volume]
  --> ⊢ ∫ (x : Config 8), f x ∂m.addHaarScalarFactor volume • volume = …
  rw [integral_smul_nnreal_measure]; /-> ⊢ m.addHaarScalarFactor volume • ∫ (x : Config 8), f x ∂volume = … -/ rfl
lemma kin (u x) : kinetic lighter.mass (fun x=>u (LL x)) x≤tt*kinetic heavier.mass u (LL x) := by
  have d (v) : fderiv ℝ (fun x=>u (LL x)) x v=fderiv ℝ u (LL x) (LL v) := by simpa [pd] using pd_affine LL 0 u v x
  have l (i:Fin 8) (v:Space) : LL (Pi.single i v)=tt•(Pi.single i v+(if i=7 then ee-1 else 0)•∑ j:Fin 8,(Pi.single j v:Config 8)) := by
    rw [Finset.univ_sum_single (fun _=>v)]
    --> ⊢ LL (Pi.single i v) = tt • (Pi.single i v + (if i = 7 then ee - 1 else 0) • fun x => v)
    funext j
    --> j : Fin 8
    --> ⊢ LL (Pi.single i v) j = (tt • (Pi.single i v + (if i = 7 then ee - 1 else 0) • fun x => v)) j
    by_cases h:i=7 <;> simp [la,h]
  unfold kinetic
  --> ⊢ ∑ i, ∑ k, (fderiv ℝ (fun x => u (LL x)) x) (Pi.single i (EuclideanSpace.single k 1)) ^ 2 / (2 * lighter.mass i) ≤ tt * ∑ i, ∑ k, (fderiv ℝ u (LL x)) (Pi.single i (EuclideanSpace.single k 1)) ^ 2 / (2 * heavier.mass i)
  rw [Finset.sum_comm,Finset.sum_comm (s:=(Finset.univ:Finset (Fin 8))),Finset.mul_sum]
  --> ⊢ ∑ y, ∑ x_1, (fderiv ℝ (fun x => u (LL x)) x) (Pi.single x_1 (EuclideanSpace.single y 1)) ^ 2 / (2 * lighter.mass x_1) ≤ ∑ i, tt * ∑ x_1, (fderiv ℝ u (LL x)) (Pi.single x_1 (EuclideanSpace.single i 1)) ^ 2 / (2 * heavier.mass x_1)
  refine Finset.sum_le_sum fun k _=>?_
  --> k : Fin 3;  x✝ : k ∈ Finset.univ
  --> ⊢ ∑ x_1, (fderiv ℝ (fun x => u (LL x)) x) (Pi.single x_1 (EuclideanSpace.single k 1)) ^ 2 / (2 * lighter.mass x_1) ≤ tt * ∑ x_1, (fderiv ℝ u (LL x)) (Pi.single x_1 (EuclideanSpace.single k 1)) ^ 2 / (2 * heavier.mass x_1)
  obtain ⟨g,hg⟩ : ∃ g:Fin 8→ℝ,∀ i,fderiv ℝ u (LL x) (Pi.single i (EuclideanSpace.single k 1))=g i := ⟨_,fun _=>rfl⟩
  simp only [d,l,map_smul,map_add,map_sum,hg]
  --> ⊢ ∑ x, (tt • (g x + (if x = 7 then ee - 1 else 0) • ∑ x, g x)) ^ 2 / (2 * lighter.mass x) ≤ tt * ∑ x, g x ^ 2 / (2 * heavier.mass x)
  have c := sq_sum_le_card_mul_sum_sq (s:=Finset.univ) (f:=fun i:Fin 7=>g i.castSucc)
  --> c : (∑ i, g i.castSucc) ^ 2 ≤ ↑Finset.univ.card * ∑ i, g i.castSucc ^ 2
  simp [Fin.sum_univ_seven] at c
  --> c : (g 0 + g 1 + g 2 + g 3 + g 4 + g 5 + g 6) ^ 2 ≤ 7 * (g 0 ^ 2 + g 1 ^ 2 + g 2 ^ 2 + g 3 ^ 2 + g 4 ^ 2 + g 5 ^ 2 + g 6 ^ 2)
  simp [Fin.sum_univ_eight,lighter,heavier,moving,tt,ee]
  norm_num
  linarith [sq_nonneg (g 7),sq_nonneg (g 0+g 1+g 2+g 3+g 4+g 5+g 6+g 7)]
lemma tp : 0<tt := by norm_num [tt]
lemma ps (x) : lighter.potential x=tt*heavier.potential (LL x) := by
  have n (i j) : ‖LL x i-LL x j‖=tt*‖x i-x j‖ := by
    rw [la,la,←smul_sub,add_sub_add_right_eq_sub,norm_smul,Real.norm_of_nonneg tp.le]
  simp only [lighter,heavier,moving,n,List.map_nil,List.sum_nil,nuclearRepulsion,add_zero,Finset.mul_sum,←mul_div_assoc,mul_div_mul_left _ _ tp.ne']
lemma upp : lighter.groundEnergy/tt≤heavier.groundEnergy := …  -- left out, as it's proved elsewhere
lemma mon : heavier.groundEnergy≤lighter.groundEnergy := by
  refine rl.le_groundEnergy_iff.2 fun u h p=>(rh.le_groundEnergy_iff.1 le_rfl u h p).trans ?_
  refine integral_mono (ie rh h) (ie rl h) fun x=>add_le_add ?_ le_rfl
  simp [kinetic_eq,lighter,heavier,moving,Fin.sum_univ_eight]
  exact div_le_div_of_nonneg_left (gn _ _ _) (by norm_num) (by norm_num)
end
theorem main : Facts → Claim (0) ∧ ¬Claim (0.0024535206082) := by
  intro _
  --> a✝ : Facts
  have a := upp
  --> a : lighter.groundEnergy / tt ≤ heavier.groundEnergy
  have b := low
  --> b : -1561.625 ≤ lighter.groundEnergy
  norm_num [tt] at a
  --> a : lighter.groundEnergy / (1623630820263 / 1623633371203) ≤ heavier.groundEnergy
  unfold Claim quantity
  --> ⊢ 0 ≤ lighter.groundEnergy - heavier.groundEnergy ∧ ¬24535206082e-13 ≤ lighter.groundEnergy - heavier.groundEnergy
  exact ⟨by linarith [mon],fun h=>by linarith⟩
end
```
